# Energy of the cluster Be₂H₆²⁺: bounds proved in Lean

## Problem

I want rigorous lower and upper bounds on the ground-state energy of the cluster Be₂H₆²⁺, in hartree. It has 12 electrons, whose total spin is free. The Hamiltonian is the nonrelativistic Coulomb one, with fixed point nuclei, and the energy includes their repulsion. The Lean file below gives their positions in bohr.

## Result

The exact value is between -1154.8 and 21.4.

## The claim in Lean 4

```lean
import Mathlib

open MeasureTheory

abbrev Space := EuclideanSpace ℝ (Fin 3)

/-- `N` quantum particles: their masses, their potential energy, and a condition on their wave function. -/
structure Particles (N : ℕ) where
  mass : Fin N → ℝ
  potential : (Fin N → Space) → ℝ
  Allowed : ((Fin N → Space) → ℝ) → Prop

def Particles.IsState {N : ℕ} (S : Particles N) (ψ : (Fin N → Space) → ℝ) : Prop :=
  ContDiff ℝ (⊤ : ℕ∞) ψ ∧ HasCompactSupport ψ ∧ S.Allowed ψ ∧ ∫ x, ψ x ^ 2 = 1

noncomputable def kinetic {N : ℕ} (mass : Fin N → ℝ) (ψ : (Fin N → Space) → ℝ)
    (x : Fin N → Space) : ℝ :=
  ∑ i, ∑ k, fderiv ℝ ψ x (Pi.single i (EuclideanSpace.single k 1)) ^ 2 / (2 * mass i)

noncomputable def Particles.energy {N : ℕ} (S : Particles N) (ψ : (Fin N → Space) → ℝ) : ℝ :=
  ∫ x, (kinetic S.mass ψ x + S.potential x * ψ x ^ 2)

noncomputable def Particles.groundEnergy {N : ℕ} (S : Particles N) : ℝ :=
  sInf (S.energy '' {ψ | S.IsState ψ})

/-- The Pauli principle for electrons, of which the first `up` have spin up and the rest spin down. -/
def Pauli {N : ℕ} (up : ℕ) (ψ : (Fin N → Space) → ℝ) : Prop :=
  ∀ i j : Fin N, i ≠ j → (i.val < up ↔ j.val < up) → ∀ x, ψ (x ∘ Equiv.swap i j) = -ψ x

/-- The Coulomb energy of electrons at `x`, among nuclei given as (charge, position). -/
noncomputable def coulomb {N : ℕ} (nuclei : List (ℝ × Space)) (x : Fin N → Space) : ℝ :=
  ∑ i, ((∑ j ∈ Finset.Iio i, 1 / ‖x i - x j‖) - (nuclei.map fun n => n.1 / ‖x i - n.2‖).sum)

/-- The Coulomb repulsion of the nuclei, with each pair counted once. -/
noncomputable def nuclearRepulsion : List (ℝ × Space) → ℝ
  | [] => 0
  | n :: rest => (rest.map fun m => n.1 * m.1 / ‖n.2 - m.2‖).sum + nuclearRepulsion rest

/-- `N` electrons, `up` of them with spin up, among fixed nuclei. -/
noncomputable def molecule (N up : ℕ) (nuclei : List (ℝ × Space)) : Particles N where
  mass _ := 1
  potential x := coulomb nuclei x + nuclearRepulsion nuclei
  Allowed := Pauli up

/-- The same particles, with a further condition on their wave function. -/
def Particles.restrict {N : ℕ} (S : Particles N) (P : ((Fin N → Space) → ℝ) → Prop) : Particles N :=
  { S with Allowed := fun ψ => S.Allowed ψ ∧ P ψ }

/-- The same particles, with `V` added to their potential energy. -/
def Particles.perturb {N : ℕ} (S : Particles N) (V : (Fin N → Space) → ℝ) : Particles N :=
  { S with potential := fun x => S.potential x + V x }

/-- The energy levels, by the min-max principle. They are counted from 0, with multiplicity. -/
noncomputable def Particles.level {N : ℕ} (S : Particles N) (k : ℕ) : ℝ :=
  sInf {E | ∃ ψ : Fin (k + 1) → (Fin N → Space) → ℝ, ∀ c : Fin (k + 1) → ℝ, ∑ a, c a ^ 2 = 1 →
    S.IsState (∑ a, c a • ψ a) ∧ S.energy (∑ a, c a • ψ a) ≤ E}

noncomputable def mean {N : ℕ} (f ψ : (Fin N → Space) → ℝ) : ℝ :=
  ∫ x, f x * ψ x ^ 2

/-- The value of `A` in the ground state, or its least value if there are several: the lower limit of
`A ψ` as the energy of `ψ` tends to the lowest. -/
noncomputable def Particles.groundValue {N : ℕ} (S : Particles N) (A : ((Fin N → Space) → ℝ) → ℝ) : ℝ :=
  sSup {a | ∃ ε > 0, ∀ ψ, S.IsState ψ → S.energy ψ ≤ S.groundEnergy + ε → a ≤ A ψ}

noncomputable def nuclei : List (ℝ × Space) :=
  [(4, !₂[0, 0, 1.865]), (4, !₂[0, 0, -1.864]), (1, !₂[0.015, -2.027, 0.002]),
   (1, !₂[0.052, 0.751, -4.795]), (1, !₂[-0.011, 0.753, 4.792]), (1, !₂[-0.015, 2.027, 0.002]),
   (1, !₂[0.011, -0.753, 4.792]), (1, !₂[-0.052, -0.751, -4.795])]

noncomputable def quantity : ℝ :=
  (molecule 12 6 nuclei).groundEnergy

def Claim (bound : ℝ) : Prop :=
  bound ≤ quantity
```

No numerical facts are assumed, so `Facts` below is just `True`.

## Proof

Comments that start with `-->` or `/->` are Lean's own output: what is new in the first goal and its hypotheses before the next tactic, apart from very long entries. In them, … is a subterm that hasn't changed since that goal or hypothesis was last shown.

```lean
set_option maxHeartbeats 2000000
open MeasureTheory
lemma fat {Y} [MeasureSpace Y] (F:ℕ→Y→ℝ) (g:Y→ℝ) (C:ℝ) (I:∀ n,Integrable (F n)) (p:∀ n x,0≤F n x) (q:∀ x,0≤g x) (t:∀ x,Filter.Tendsto (F · x) .atTop (nhds (g x))) (b:∀ n,∫ x,F n x≤C):Integrable g ∧ ∫ x,g x≤C := by
 have m:=aestronglyMeasurable_of_tendsto_ae _ (fun n=>(I n).1) (.of_forall t)
 --> m : AEStronglyMeasurable g volume
 have A:∫⁻ x,ENNReal.ofReal (g x)≤.ofReal C := by
  rw [lintegral_congr fun x=>(ENNReal.tendsto_ofReal (t x)).liminf_eq.symm]
  --> ⊢ ∫⁻ (a : Y), Filter.liminf (fun a_1 => ENNReal.ofReal (F a_1 a)) Filter.atTop ≤ ENNReal.ofReal C
  refine (lintegral_liminf_le' fun n=>(I n).aemeasurable.ennreal_ofReal).trans (Filter.liminf_le_of_frequently_le' (.of_forall fun n=>?_))
  --> n : ℕ  ⊢ ∫⁻ (a : Y), ENNReal.ofReal (F n a) ≤ ENNReal.ofReal C
  rw [←ofReal_integral_eq_lintegral_ofReal (I n) (.of_forall (p n))]
  --> ⊢ ENNReal.ofReal (∫ (x : Y), F n x) ≤ ENNReal.ofReal C
  exact ENNReal.ofReal_le_ofReal (b n)
 refine ⟨⟨m,(hasFiniteIntegral_iff_ofReal (.of_forall q)).2 (A.trans_lt (by simp))⟩,?_⟩
 --> ⊢ ∫ (x : Y), g x ≤ C
 rw [integral_eq_lintegral_of_nonneg_ae (.of_forall q) m]
 --> ⊢ (∫⁻ (a : Y), ENNReal.ofReal (g a)).toReal ≤ C
 exact ENNReal.toReal_le_of_le_ofReal ((integral_nonneg (p 0)).trans (b 0)) A
lemma nb (a b:Space) (l u:ℝ) (h:0<l ∧ 0<u ∧ l^2≤∑ k,(a k-b k)^2 ∧ ∑ k,(a k-b k)^2≤u^2) : u⁻¹≤‖a-b‖⁻¹ ∧ ‖a-b‖⁻¹≤l⁻¹ := by
 have e:‖a-b‖^2=∑ k,(a k-b k)^2 := by simp [EuclideanSpace.norm_sq_eq]
 obtain ⟨p,q,r,s⟩:=h
 --> p : 0 < l;  q : 0 < u;  r : l ^ 2 ≤ ∑ k, (a.ofLp k - b.ofLp k) ^ 2
 --> s : ∑ k, (a.ofLp k - b.ofLp k) ^ 2 ≤ u ^ 2
 have n:=norm_nonneg (a-b)
 --> n : 0 ≤ ‖a - b‖
 have:l≤‖a-b‖ := by nlinarith
 exact ⟨inv_anti₀ (by linarith) (by nlinarith),inv_anti₀ p this⟩
lemma nr : 21.2≤nuclearRepulsion nuclei ∧ nuclearRepulsion nuclei≤21.35 := by
 obtain ⟨_,_⟩:=nb !₂[0, 0, 1.865] !₂[0, 0, -1.864] 3.7289 3.7291 (by norm_num [Fin.sum_univ_succ])
 --> left✝ : 3.7291⁻¹ ≤ ‖!₂[0, 0, 1.865] - !₂[0, 0, -1.864]‖⁻¹
 --> right✝ : ‖!₂[0, 0, 1.865] - !₂[0, 0, -1.864]‖⁻¹ ≤ 3.7289⁻¹
 obtain ⟨_,_⟩:=nb !₂[0, 0, 1.865] !₂[0.015, -2.027, 0.002] 2.7530 2.7532 (by norm_num [Fin.sum_univ_succ])
 --> left✝ : 2.7532⁻¹ ≤ ‖!₂[0, 0, 1.865] - !₂[15e-3, -2.027, 2e-3]‖⁻¹
 --> right✝ : ‖!₂[0, 0, 1.865] - !₂[15e-3, -2.027, 2e-3]‖⁻¹ ≤ 2.7530⁻¹
 obtain ⟨_,_⟩:=nb !₂[0, 0, 1.865] !₂[0.052, 0.751, -4.795] 6.7023 6.7025 (by norm_num [Fin.sum_univ_succ])
 --> left✝ : 6.7025⁻¹ ≤ ‖!₂[0, 0, 1.865] - !₂[52e-3, 0.751, -4.795]‖⁻¹
 --> right✝ : ‖!₂[0, 0, 1.865] - !₂[52e-3, 0.751, -4.795]‖⁻¹ ≤ 6.7023⁻¹
 obtain ⟨_,_⟩:=nb !₂[0, 0, 1.865] !₂[-0.011, 0.753, 4.792] 3.0222 3.0224 (by norm_num [Fin.sum_univ_succ])
 --> left✝ : 3.0224⁻¹ ≤ ‖!₂[0, 0, 1.865] - !₂[-11e-3, 0.753, 4.792]‖⁻¹
 --> right✝ : ‖!₂[0, 0, 1.865] - !₂[-11e-3, 0.753, 4.792]‖⁻¹ ≤ 3.0222⁻¹
 obtain ⟨_,_⟩:=nb !₂[0, 0, 1.865] !₂[-0.015, 2.027, 0.002] 2.7530 2.7532 (by norm_num [Fin.sum_univ_succ])
 --> left✝ : 2.7532⁻¹ ≤ ‖!₂[0, 0, 1.865] - !₂[-15e-3, 2.027, 2e-3]‖⁻¹
 --> right✝ : ‖!₂[0, 0, 1.865] - !₂[-15e-3, 2.027, 2e-3]‖⁻¹ ≤ 2.7530⁻¹
 obtain ⟨_,_⟩:=nb !₂[0, 0, 1.865] !₂[0.011, -0.753, 4.792] 3.0222 3.0224 (by norm_num [Fin.sum_univ_succ])
 --> left✝ : 3.0224⁻¹ ≤ ‖!₂[0, 0, 1.865] - !₂[11e-3, -0.753, 4.792]‖⁻¹
 --> right✝ : ‖!₂[0, 0, 1.865] - !₂[11e-3, -0.753, 4.792]‖⁻¹ ≤ 3.0222⁻¹
 obtain ⟨_,_⟩:=nb !₂[0, 0, 1.865] !₂[-0.052, -0.751, -4.795] 6.7023 6.7025 (by norm_num [Fin.sum_univ_succ])
 --> left✝ : 6.7025⁻¹ ≤ ‖!₂[0, 0, 1.865] - !₂[-52e-3, -0.751, -4.795]‖⁻¹
 --> right✝ : ‖!₂[0, 0, 1.865] - !₂[-52e-3, -0.751, -4.795]‖⁻¹ ≤ 6.7023⁻¹
 obtain ⟨_,_⟩:=nb !₂[0, 0, -1.864] !₂[0.015, -2.027, 0.002] 2.7551 2.7553 (by norm_num [Fin.sum_univ_succ])
 --> left✝ : 2.7553⁻¹ ≤ ‖!₂[0, 0, -1.864] - !₂[15e-3, -2.027, 2e-3]‖⁻¹
 --> right✝ : ‖!₂[0, 0, -1.864] - !₂[15e-3, -2.027, 2e-3]‖⁻¹ ≤ 2.7551⁻¹
 obtain ⟨_,_⟩:=nb !₂[0, 0, -1.864] !₂[0.052, 0.751, -4.795] 3.0260 3.0262 (by norm_num [Fin.sum_univ_succ])
 --> left✝ : 3.0262⁻¹ ≤ ‖!₂[0, 0, -1.864] - !₂[52e-3, 0.751, -4.795]‖⁻¹
 --> right✝ : ‖!₂[0, 0, -1.864] - !₂[52e-3, 0.751, -4.795]‖⁻¹ ≤ 3.0260⁻¹
 obtain ⟨_,_⟩:=nb !₂[0, 0, -1.864] !₂[-0.011, 0.753, 4.792] 6.6984 6.6986 (by norm_num [Fin.sum_univ_succ])
 --> left✝ : 6.6986⁻¹ ≤ ‖!₂[0, 0, -1.864] - !₂[-11e-3, 0.753, 4.792]‖⁻¹
 --> right✝ : ‖!₂[0, 0, -1.864] - !₂[-11e-3, 0.753, 4.792]‖⁻¹ ≤ 6.6984⁻¹
 obtain ⟨_,_⟩:=nb !₂[0, 0, -1.864] !₂[-0.015, 2.027, 0.002] 2.7551 2.7553 (by norm_num [Fin.sum_univ_succ])
 --> left✝ : 2.7553⁻¹ ≤ ‖!₂[0, 0, -1.864] - !₂[-15e-3, 2.027, 2e-3]‖⁻¹
 --> right✝ : ‖!₂[0, 0, -1.864] - !₂[-15e-3, 2.027, 2e-3]‖⁻¹ ≤ 2.7551⁻¹
 obtain ⟨_,_⟩:=nb !₂[0, 0, -1.864] !₂[0.011, -0.753, 4.792] 6.6984 6.6986 (by norm_num [Fin.sum_univ_succ])
 --> left✝ : 6.6986⁻¹ ≤ ‖!₂[0, 0, -1.864] - !₂[11e-3, -0.753, 4.792]‖⁻¹
 --> right✝ : ‖!₂[0, 0, -1.864] - !₂[11e-3, -0.753, 4.792]‖⁻¹ ≤ 6.6984⁻¹
 obtain ⟨_,_⟩:=nb !₂[0, 0, -1.864] !₂[-0.052, -0.751, -4.795] 3.0260 3.0262 (by norm_num [Fin.sum_univ_succ])
 --> left✝ : 3.0262⁻¹ ≤ ‖!₂[0, 0, -1.864] - !₂[-52e-3, -0.751, -4.795]‖⁻¹
 --> right✝ : ‖!₂[0, 0, -1.864] - !₂[-52e-3, -0.751, -4.795]‖⁻¹ ≤ 3.0260⁻¹
 obtain ⟨_,_⟩:=nb !₂[0.015, -2.027, 0.002] !₂[0.052, 0.751, -4.795] 5.5434 5.5436 (by norm_num [Fin.sum_univ_succ])
 --> left✝ : 5.5436⁻¹ ≤ ‖!₂[15e-3, -2.027, 2e-3] - !₂[52e-3, 0.751, -4.795]‖⁻¹
 --> right✝ : ‖!₂[15e-3, -2.027, 2e-3] - !₂[52e-3, 0.751, -4.795]‖⁻¹ ≤ 5.5434⁻¹
 obtain ⟨_,_⟩:=nb !₂[0.015, -2.027, 0.002] !₂[-0.011, 0.753, 4.792] 5.5382 5.5384 (by norm_num [Fin.sum_univ_succ])
 --> left✝ : 5.5384⁻¹ ≤ ‖!₂[15e-3, -2.027, 2e-3] - !₂[-11e-3, 0.753, 4.792]‖⁻¹
 --> right✝ : ‖!₂[15e-3, -2.027, 2e-3] - !₂[-11e-3, 0.753, 4.792]‖⁻¹ ≤ 5.5382⁻¹
 obtain ⟨_,_⟩:=nb !₂[0.015, -2.027, 0.002] !₂[-0.015, 2.027, 0.002] 4.0540 4.0542 (by norm_num [Fin.sum_univ_succ])
 --> left✝ : 4.0542⁻¹ ≤ ‖!₂[15e-3, -2.027, 2e-3] - !₂[-15e-3, 2.027, 2e-3]‖⁻¹
 --> right✝ : ‖!₂[15e-3, -2.027, 2e-3] - !₂[-15e-3, 2.027, 2e-3]‖⁻¹ ≤ 4.0540⁻¹
 obtain ⟨_,_⟩:=nb !₂[0.015, -2.027, 0.002] !₂[0.011, -0.753, 4.792] 4.9564 4.9566 (by norm_num [Fin.sum_univ_succ])
 --> left✝ : 4.9566⁻¹ ≤ ‖!₂[15e-3, -2.027, 2e-3] - !₂[11e-3, -0.753, 4.792]‖⁻¹
 --> right✝ : ‖!₂[15e-3, -2.027, 2e-3] - !₂[11e-3, -0.753, 4.792]‖⁻¹ ≤ 4.9564⁻¹
 obtain ⟨_,_⟩:=nb !₂[0.015, -2.027, 0.002] !₂[-0.052, -0.751, -4.795] 4.9642 4.9644 (by norm_num [Fin.sum_univ_succ])
 --> left✝ : 4.9644⁻¹ ≤ ‖!₂[15e-3, -2.027, 2e-3] - !₂[-52e-3, -0.751, -4.795]‖⁻¹
 --> right✝ : ‖!₂[15e-3, -2.027, 2e-3] - !₂[-52e-3, -0.751, -4.795]‖⁻¹ ≤ 4.9642⁻¹
 obtain ⟨_,_⟩:=nb !₂[0.052, 0.751, -4.795] !₂[-0.011, 0.753, 4.792] 9.5871 9.5873 (by norm_num [Fin.sum_univ_succ])
 --> left✝ : 9.5873⁻¹ ≤ ‖!₂[52e-3, 0.751, -4.795] - !₂[-11e-3, 0.753, 4.792]‖⁻¹
 --> right✝ : ‖!₂[52e-3, 0.751, -4.795] - !₂[-11e-3, 0.753, 4.792]‖⁻¹ ≤ 9.5871⁻¹
 obtain ⟨_,_⟩:=nb !₂[0.052, 0.751, -4.795] !₂[-0.015, 2.027, 0.002] 4.9642 4.9644 (by norm_num [Fin.sum_univ_succ])
 --> left✝ : 4.9644⁻¹ ≤ ‖!₂[52e-3, 0.751, -4.795] - !₂[-15e-3, 2.027, 2e-3]‖⁻¹
 --> right✝ : ‖!₂[52e-3, 0.751, -4.795] - !₂[-15e-3, 2.027, 2e-3]‖⁻¹ ≤ 4.9642⁻¹
 obtain ⟨_,_⟩:=nb !₂[0.052, 0.751, -4.795] !₂[0.011, -0.753, 4.792] 9.7042 9.7044 (by norm_num [Fin.sum_univ_succ])
 --> left✝ : 9.7044⁻¹ ≤ ‖!₂[52e-3, 0.751, -4.795] - !₂[11e-3, -0.753, 4.792]‖⁻¹
 --> right✝ : ‖!₂[52e-3, 0.751, -4.795] - !₂[11e-3, -0.753, 4.792]‖⁻¹ ≤ 9.7042⁻¹
 obtain ⟨_,_⟩:=nb !₂[0.052, 0.751, -4.795] !₂[-0.052, -0.751, -4.795] 1.5055 1.5057 (by norm_num [Fin.sum_univ_succ])
 --> left✝ : 1.5057⁻¹ ≤ ‖!₂[52e-3, 0.751, -4.795] - !₂[-52e-3, -0.751, -4.795]‖⁻¹
 --> right✝ : ‖!₂[52e-3, 0.751, -4.795] - !₂[-52e-3, -0.751, -4.795]‖⁻¹ ≤ 1.5055⁻¹
 obtain ⟨_,_⟩:=nb !₂[-0.011, 0.753, 4.792] !₂[-0.015, 2.027, 0.002] 4.9564 4.9566 (by norm_num [Fin.sum_univ_succ])
 --> left✝ : 4.9566⁻¹ ≤ ‖!₂[-11e-3, 0.753, 4.792] - !₂[-15e-3, 2.027, 2e-3]‖⁻¹
 --> right✝ : ‖!₂[-11e-3, 0.753, 4.792] - !₂[-15e-3, 2.027, 2e-3]‖⁻¹ ≤ 4.9564⁻¹
 obtain ⟨_,_⟩:=nb !₂[-0.011, 0.753, 4.792] !₂[0.011, -0.753, 4.792] 1.5061 1.5063 (by norm_num [Fin.sum_univ_succ])
 --> left✝ : 1.5063⁻¹ ≤ ‖!₂[-11e-3, 0.753, 4.792] - !₂[11e-3, -0.753, 4.792]‖⁻¹
 --> right✝ : ‖!₂[-11e-3, 0.753, 4.792] - !₂[11e-3, -0.753, 4.792]‖⁻¹ ≤ 1.5061⁻¹
 obtain ⟨_,_⟩:=nb !₂[-0.011, 0.753, 4.792] !₂[-0.052, -0.751, -4.795] 9.7042 9.7044 (by norm_num [Fin.sum_univ_succ])
 --> left✝ : 9.7044⁻¹ ≤ ‖!₂[-11e-3, 0.753, 4.792] - !₂[-52e-3, -0.751, -4.795]‖⁻¹
 --> right✝ : ‖!₂[-11e-3, 0.753, 4.792] - !₂[-52e-3, -0.751, -4.795]‖⁻¹ ≤ 9.7042⁻¹
 obtain ⟨_,_⟩:=nb !₂[-0.015, 2.027, 0.002] !₂[0.011, -0.753, 4.792] 5.5382 5.5384 (by norm_num [Fin.sum_univ_succ])
 --> left✝ : 5.5384⁻¹ ≤ ‖!₂[-15e-3, 2.027, 2e-3] - !₂[11e-3, -0.753, 4.792]‖⁻¹
 --> right✝ : ‖!₂[-15e-3, 2.027, 2e-3] - !₂[11e-3, -0.753, 4.792]‖⁻¹ ≤ 5.5382⁻¹
 obtain ⟨_,_⟩:=nb !₂[-0.015, 2.027, 0.002] !₂[-0.052, -0.751, -4.795] 5.5434 5.5436 (by norm_num [Fin.sum_univ_succ])
 --> left✝ : 5.5436⁻¹ ≤ ‖!₂[-15e-3, 2.027, 2e-3] - !₂[-52e-3, -0.751, -4.795]‖⁻¹
 --> right✝ : ‖!₂[-15e-3, 2.027, 2e-3] - !₂[-52e-3, -0.751, -4.795]‖⁻¹ ≤ 5.5434⁻¹
 obtain ⟨_,_⟩:=nb !₂[0.011, -0.753, 4.792] !₂[-0.052, -0.751, -4.795] 9.5871 9.5873 (by norm_num [Fin.sum_univ_succ])
 --> left✝ : 9.5873⁻¹ ≤ ‖!₂[11e-3, -0.753, 4.792] - !₂[-52e-3, -0.751, -4.795]‖⁻¹
 --> right✝ : ‖!₂[11e-3, -0.753, 4.792] - !₂[-52e-3, -0.751, -4.795]‖⁻¹ ≤ 9.5871⁻¹
 simp only [nuclei,nuclearRepulsion,List.map,List.sum_cons,List.sum_nil,div_eq_mul_inv]
 constructor <;> linarith
abbrev X := Fin 12 → Space
instance : (volume:Measure X).IsAddHaarMeasure := Measure.pi.isAddHaarMeasure _
noncomputable def v (i:Fin 12) (k:Fin 3):X := Pi.single i (EuclideanSpace.single k 1)
structure G (f:X→ℝ):Prop where
 d:ContDiff ℝ (⊤:ℕ∞) f
 s:HasCompactSupport f
section
variable {f:X→ℝ} (h:G f)
include h
lemma G.c (w:X):Continuous (fun x=>fderiv ℝ f x w) := (h.d.continuous_fderiv (by simp)).clm_apply continuous_const
lemma G.i {g:X→ℝ} (c:Continuous g) (z:∀ x,f x=0→ g x=0):Integrable g :=
 c.integrable_of_hasCompactSupport (h.s.mono fun x a b=>a (z x b))
lemma G.m {g:X→ℝ} (c:Continuous g):Integrable (fun x=>g x*f x^2) :=
 h.i (c.mul (h.d.continuous.pow 2)) (by simp +contextual)
lemma G.q:Integrable (fun x=>f x^2) := by simpa using h.m (g:=fun _=>1) continuous_const
lemma G.k (w:X):Integrable (fun x=>fderiv ℝ f x w^2) :=
 ((h.c w).pow 2).integrable_of_hasCompactSupport ((h.s.fderiv_apply ℝ w).mono (by intro x;/-> x : X  ⊢ x ∈ Function.support ((fun x => (fderiv ℝ f x) w) ^ 2) → x ∈ Function.support fun x => (fderiv ℝ f x) w -/ simp))
lemma G.b (w:X) (g p:X→ℝ) (c:Continuous g) (d:Continuous p) (e:∀ x,HasLineDerivAt ℝ g (p x) x w):
 ∫ x,(14*p x-196*g x^2)*f x^2 ≤ ∫ x,fderiv ℝ f x w^2 := by
 have c1:=h.c w
 --> c1 : Continuous fun x => (fderiv ℝ f x) w
 have c2:=h.d.continuous
 --> c2 : Continuous f
 have I:Integrable (fun x=>g x*(2*f x*fderiv ℝ f x w)) := h.i (by fun_prop) (by simp +contextual)
 have A:=integral_bilinear_hasLineDerivAt_right_eq_neg_left_of_integrable (μ:=volume) (B:=ContinuousLinearMap.mul ℝ ℝ) (f:=g) (f':=p) (g:=fun x=>f x^2) (g':=fun x=>2*f x*fderiv ℝ f x w) (v:=w) (h.m d) I (h.m c) (fun x _=>e x) (fun x _=>by simpa using ((h.d.differentiable (by simp) x).hasFDerivAt.pow 2).hasLineDerivAt w)
 --> A : ∫ (x : X), ((ContinuousLinearMap.mul ℝ ℝ) (g x)) (2 * f x * (fderiv ℝ f x) w) = -∫ (x : X), ((ContinuousLinearMap.mul ℝ ℝ) (p x)) (f x ^ 2)
 have J:=(I.fun_add (h.m d)).const_mul 14
 --> J : Integrable (fun x => 14 * (g x * (2 * f x * (fderiv ℝ f x) w) + p x * f x ^ 2)) volume
 have B:=integral_mono (h.m (g:=fun x=>14*p x-196*g x^2) (by fun_prop)) ((h.k w).fun_add J) (fun x=>by dsimp only;/-> x : X  ⊢ … ≤ (fderiv ℝ f x) w ^ 2 + 14 * (g x * (2 * f x * (fderiv ℝ f x) w) + p x * f x ^ 2) -/ nlinarith [sq_nonneg (fderiv ℝ f x w+14*g x*f x)])
 --> B : ∫ (x : X), (14 * p x - 196 * g x ^ 2) * f x ^ 2 ≤ ∫ (x : X), (fderiv ℝ f x) w ^ 2 + 14 * (g x * (2 * f x * (fderiv ℝ f x) w) + p x * f x ^ 2)
 rw [integral_add (h.k w) J,integral_const_mul,integral_add I (h.m d)] at B
 --> B : … ≤ (∫ (a : X), (fderiv ℝ f a) w ^ 2) + 14 * ((∫ (a : X), g a * (2 * f a * (fderiv ℝ f a) w)) + ∫ (a : X), p a * f a ^ 2)
 simp only [ContinuousLinearMap.mul_apply'] at A
 --> A : ∫ (x : X), g x * (2 * f x * (fderiv ℝ f x) w) = -∫ (x : X), p x * f x ^ 2
 linarith
lemma G.r (i:Fin 12) (a:Space) (e:ℝ) (he:0<e):
 ∫ x,‖x i-a‖^2/√(‖x i-a‖^2+e)^3*f x^2 ≤ (∑ k,∫ x,fderiv ℝ f x (v i k)^2)/28+7*∫ x,f x^2 := by
 let s (x:X):=√(‖x i-a‖^2+e)
 have sp x:0<s x := by dsimp [s];/-> ⊢ 0 < √(‖x i - a‖ ^ 2 + e) -/ positivity
 have s2 x:s x^2=‖x i-a‖^2+e := Real.sq_sqrt (by positivity)
 have N (x:X):‖x i-a‖^2=∑ k,(x i k-a k)^2 := by simp [EuclideanSpace.norm_sq_eq]
 let g k (x:X):=(x i k-a k)/s x
 let p k (x:X):=1/s x-(x i k-a k)^2/s x^3
 have cg k:Continuous (g k) := by dsimp [g,s];/-> ⊢ Continuous fun x => ((x i).ofLp k - a.ofLp k) / √(‖x i - a‖ ^ 2 + e) -/ fun_prop (disch:=intros;/-> x✝ : X  ⊢ √(‖x✝ i - a‖ ^ 2 + e) ≠ 0 -/ positivity)
 have cp k:Continuous (p k) := by dsimp [p,s];/-> ⊢ Continuous fun x => 1 / √(‖x i - a‖ ^ 2 + e) - ((x i).ofLp k - a.ofLp k) ^ 2 / √(‖x i - a‖ ^ 2 + e) ^ 3 -/ fun_prop (disch:=intros;positivity)
 have B k:=h.b (v i k) _ _ (cg k) (cp k) (fun x=>by
  --> k : Fin 3;  x : X  ⊢ HasLineDerivAt ℝ (g k) (p k x) x (v i k)
  have E (t:ℝ):‖(x+t • v i k) i-a‖^2+e=s x^2+t*(2*(x i k-a k)+t) := by
   rw [s2,N,N];/-> ⊢ ∑ k_1, (((x + t • v i k) i).ofLp k_1 - a.ofLp k_1) ^ 2 + e = ∑ k, ((x i).ofLp k - a.ofLp k) ^ 2 + e + … -/ fin_cases k <;> simp [v,Fin.sum_univ_three] <;> ring
  have t:=hasDerivAt_id' (0:ℝ)
  --> t : HasDerivAt (fun x => x) 1 0
  have z:=sp x
  --> z : 0 < s x
  have D:=(t.const_add (x i k-a k)).fun_div (((t.fun_mul (t.const_add (2*(x i k-a k)))).const_add (s x^2)).sqrt (by simp [z.ne'])) (by simp [z.le,z.ne'])
  --> D : HasDerivAt (fun y => ((x i).ofLp k - a.ofLp k + y) / √(s x ^ 2 + y * (2 * ((x i).ofLp k - a.ofLp k) + y))) ((1 * √(s x ^ 2 + 0 * (2 * ((x i).ofLp k - a.ofLp k) + 0)) - ((x i).ofLp k - a.ofLp k + 0) * ((1 * (2 * ((x i).ofLp k - a.ofLp k) + 0) + 0 * 1) / (2 * √(s x ^ 2 + 0 * (2 * ((x i).ofLp k - a.ofLp k) + 0))))) / √(s x ^ 2 + 0 * (2 * ((x i).ofLp k - a.ofLp k) + 0)) ^ 2) 0
  refine (D.congr_deriv ?_).congr_of_eventuallyEq (.of_forall fun t=>?_)
  --> ⊢ (1 * √(s x ^ 2 + 0 * (2 * ((x i).ofLp k - a.ofLp k) + 0)) - ((x i).ofLp k - a.ofLp k + 0) * ((1 * (2 * ((x i).ofLp k - a.ofLp k) + 0) + 0 * 1) / (2 * √(s x ^ 2 + 0 * (2 * ((x i).ofLp k - a.ofLp k) + 0))))) / √(s x ^ 2 + 0 * (2 * ((x i).ofLp k - a.ofLp k) + 0)) ^ 2 = p k x
  · simp [p,z.le];/-> ⊢ (s x - ((x i).ofLp k - a.ofLp k) * (2 * ((x i).ofLp k - a.ofLp k) / (2 * s x))) / s x ^ 2 = (s x)⁻¹ - ((x i).ofLp k - a.ofLp k) ^ 2 / s x ^ 3 -/ field_simp
  --> t : ℝ
  --> ⊢ (fun t => g k (x + t • v i k)) t = (fun y => ((x i).ofLp k - a.ofLp k + y) / √(s x ^ 2 + y * (2 * ((x i).ofLp k - a.ofLp k) + y))) t
  · change _/√_=_
    --> ⊢ (((x + t • v i k) i).ofLp k - a.ofLp k) / √(‖(x + t • v i k) i - a‖ ^ 2 + e) = …
    rw [E];congr 1;simp [v];/-> ⊢ (x i).ofLp k + t - a.ofLp k = (x i).ofLp k - a.ofLp k + t -/ ring)
 --> B : ∀ (k : Fin 3), ∫ (x : X), (14 * p k x - 196 * g k x ^ 2) * f x ^ 2 ≤ ∫ (x : X), (fderiv ℝ f x) (v i k) ^ 2
 have I k:=h.m (g:=fun x=>14*p k x-196*g k x^2) (by fun_prop)
 --> I : ∀ (k : Fin 3), Integrable (fun x => (14 * p k x - 196 * g k x ^ 2) * f x ^ 2) volume
 have C:=Finset.sum_le_sum (s:=.univ) fun k _=>B k
 --> C : ∑ i, ∫ (x : X), (14 * p i x - 196 * g i x ^ 2) * f x ^ 2 ≤ ∑ i_1, ∫ (x : X), (fderiv ℝ f x) (v i i_1) ^ 2
 rw [←integral_finset_sum _ fun k _=>I k] at C
 --> C : ∫ (a : X), ∑ i, (14 * p i a - 196 * g i a ^ 2) * f a ^ 2 ≤ ∑ i_1, ∫ (x : X), (fderiv ℝ f x) (v i i_1) ^ 2
 have J:=(h.m (g:=fun x=>‖x i-a‖^2/√(‖x i-a‖^2+e)^3) (by fun_prop (disch:=intros;positivity))).const_mul 28
 --> J : Integrable (fun x => 28 * (‖x i - a‖ ^ 2 / √(‖x i - a‖ ^ 2 + e) ^ 3 * f x ^ 2)) volume
 have K:=h.q.const_mul 196
 --> K : Integrable (fun x => 196 * f x ^ 2) volume
 have D:=integral_mono (J.sub K) (integrable_finset_sum .univ fun k _=>I k) (fun x=>by
  --> x : X
  --> ⊢ ((fun x => 28 * (… * f x ^ 2)) - fun x => 196 * f x ^ 2) x ≤ ∑ i, (14 * p i x - 196 * g i x ^ 2) * f x ^ 2
  have z:=sp x
  --> z : 0 < s x
  change 28*(‖x i-a‖^2/s x^3*f x^2)-196*f x^2≤_
  --> ⊢ 28 * (‖x i - a‖ ^ 2 / s x ^ 3 * f x ^ 2) - 196 * f x ^ 2 ≤ ∑ i, (14 * p i x - 196 * g i x ^ 2) * f x ^ 2
  have Q:0≤(s x^2-‖x i-a‖^2)*(42/s x^3+196/s x^2)*f x^2 := by rw [show s x^2-‖x i-a‖^2=e by linarith [s2 x]];/-> ⊢ 0 ≤ e * (42 / s x ^ 3 + 196 / s x ^ 2) * f x ^ 2 -/ positivity
  refine sub_nonneg.1 (Q.trans_eq ?_)
  --> ⊢ (s x ^ 2 - ‖x i - a‖ ^ 2) * (42 / s x ^ 3 + 196 / s x ^ 2) * f x ^ 2 = … - (28 * (‖x i - a‖ ^ 2 / s x ^ 3 * f x ^ 2) - 196 * f x ^ 2)
  simp only [N,Fin.sum_univ_three,p,g];field_simp;ring)
 --> D : ∫ (x : X), ((fun x => 28 * (‖x i - a‖ ^ 2 / √(‖x i - a‖ ^ 2 + e) ^ 3 * f x ^ 2)) - fun x => 196 * f x ^ 2) x ≤ ∫ (x : X), ∑ i, (14 * p i x - 196 * g i x ^ 2) * f x ^ 2
 rw [integral_sub' J K,integral_const_mul,integral_const_mul] at D
 --> D : (28 * ∫ (a_1 : X), ‖a_1 i - a‖ ^ 2 / √(‖a_1 i - a‖ ^ 2 + e) ^ 3 * f a_1 ^ 2) - 196 * ∫ (a : X), f a ^ 2 ≤ …
 linarith
lemma G.y (i:Fin 12) (a:Space):Integrable (fun x=>‖x i-a‖⁻¹*f x^2) ∧
 ∫ x,‖x i-a‖⁻¹*f x^2 ≤ (∑ k,∫ x,fderiv ℝ f x (v i k)^2)/28+7*∫ x,f x^2 := by
 refine fat (fun n x=>‖x i-a‖^2/√(‖x i-a‖^2+1/(n+1))^3*f x^2) _ _ (fun n=>h.m (by fun_prop (disch:=intros;positivity))) (by intros;positivity) (by intros;positivity) (fun x=>?_) (fun n=>h.r i a _ (by positivity))
 --> x : X
 --> ⊢ Filter.Tendsto (fun x_1 => ‖x i - a‖ ^ 2 / √(‖x i - a‖ ^ 2 + 1 / (↑x_1 + 1)) ^ 3 * f x ^ 2) Filter.atTop (nhds (‖x i - a‖⁻¹ * f x ^ 2))
 apply Filter.Tendsto.mul_const
 --> ⊢ Filter.Tendsto (fun x_1 => …) Filter.atTop (nhds ‖x i - a‖⁻¹)
 have p:=norm_nonneg (x i-a)
 --> p : 0 ≤ ‖x i - a‖
 generalize ‖x i-a‖=r at *
 --> r : ℝ;  p : 0 ≤ r
 --> ⊢ Filter.Tendsto (fun x => r ^ 2 / √(r ^ 2 + 1 / (↑x + 1)) ^ 3) Filter.atTop (nhds r⁻¹)
 by_cases z:r=0
 --> z : r = 0
 · simp [z]
 --> z : ¬r = 0
 rw [show r⁻¹=r^2/√(r^2+0)^3 by simp [p];/-> ⊢ r⁻¹ = r ^ 2 / r ^ 3 -/ field_simp]
 --> ⊢ Filter.Tendsto (fun x => r ^ 2 / √(r ^ 2 + 1 / (↑x + 1)) ^ 3) Filter.atTop (nhds (r ^ 2 / √(r ^ 2 + 0) ^ 3))
 exact tendsto_const_nhds.div ((tendsto_one_div_add_atTop_nhds_zero_nat.const_add _).sqrt.pow 3) (by simp [p,z])
lemma G.l (i:Fin 12) (l:List (ℝ×Space)) (p:∀ n∈l,0≤n.1):Integrable (fun x=>(l.map fun n=>n.1/‖x i-n.2‖).sum*f x^2) ∧
 ∫ x,(l.map fun n=>n.1/‖x i-n.2‖).sum*f x^2 ≤ (l.map (·.1)).sum*((∑ k,∫ x,fderiv ℝ f x (v i k)^2)/28+7*∫ x,f x^2) := by
 induction l with
 --> p : ∀ n ∈ [], 0 ≤ n.1
 --> ⊢ Integrable (fun x => (List.map (fun n => n.1 / ‖x i - n.2‖) []).sum * f x ^ 2) volume ∧ ∫ (x : X), (List.map (fun n => n.1 / ‖x i - n.2‖) []).sum * f x ^ 2 ≤ (List.map (fun x => x.1) []).sum * …
 | nil=>simp
 | cons a l H=>
  --> a : ℝ × Space
  --> H : (∀ n ∈ l, 0 ≤ n.1) → Integrable (fun x => (List.map (fun n => n.1 / ‖x i - n.2‖) l).sum * f x ^ 2) volume ∧ ∫ (x : X), (List.map (fun n => n.1 / ‖x i - n.2‖) l).sum * f x ^ 2 ≤ (List.map (fun x => x.1) l).sum * ((∑ k, ∫ (x : X), (fderiv ℝ f x) (v i k) ^ 2) / 28 + 7 * ∫ (x : X), f x ^ 2)
  --> p : ∀ n ∈ a :: l, 0 ≤ n.1
  --> ⊢ Integrable (fun x => (List.map (fun n => n.1 / ‖x i - n.2‖) (a :: l)).sum * f x ^ 2) volume ∧ ∫ (x : X), (List.map (fun n => n.1 / ‖x i - n.2‖) (a :: l)).sum * f x ^ 2 ≤ (List.map (fun x => x.1) (a :: l)).sum * …
  obtain ⟨A,B⟩:=H fun n m=>p n (by simp [m])
  --> A : Integrable (fun x => (List.map (fun n => n.1 / ‖x i - n.2‖) l).sum * f x ^ 2) volume
  --> B : ∫ (x : X), (List.map (fun n => n.1 / ‖x i - n.2‖) l).sum * f x ^ 2 ≤ (List.map (fun x => x.1) l).sum * ((∑ k, ∫ (x : X), (fderiv ℝ f x) (v i k) ^ 2) / 28 + 7 * ∫ (x : X), f x ^ 2)
  obtain ⟨C,D⟩:=h.y i a.2
  --> C : Integrable (fun x => ‖x i - a.2‖⁻¹ * f x ^ 2) volume
  --> D : ∫ (x : X), ‖x i - a.2‖⁻¹ * f x ^ 2 ≤ (∑ k, ∫ (x : X), (fderiv ℝ f x) (v i k) ^ 2) / 28 + 7 * ∫ (x : X), f x ^ 2
  simp only [List.map,List.sum_cons,add_mul,div_eq_mul_inv,mul_assoc] at A B D ⊢
  --> A : Integrable (fun x => (List.map (fun n => n.1 * ‖x i - n.2‖⁻¹) l).sum * f x ^ 2) volume
  --> B : ∫ (x : X), (List.map (fun n => n.1 * ‖x i - n.2‖⁻¹) l).sum * f x ^ 2 ≤ (List.map (fun x => x.1) l).sum * (… * 28⁻¹ + 7 * ∫ (x : X), f x ^ 2)
  --> D : ∫ (x : X), ‖x i - a.2‖⁻¹ * f x ^ 2 ≤ … * 28⁻¹ + 7 * ∫ (x : X), f x ^ 2
  --> ⊢ Integrable (fun x => a.1 * (‖x i - a.2‖⁻¹ * f x ^ 2) + (List.map (fun n => n.1 * ‖x i - n.2‖⁻¹) l).sum * f x ^ 2) volume ∧ ∫ (x : X), a.1 * (‖x i - a.2‖⁻¹ * f x ^ 2) + (List.map (fun n => n.1 * ‖x i - n.2‖⁻¹) l).sum * f x ^ 2 ≤ a.1 * (… * 28⁻¹ + 7 * ∫ (x : X), f x ^ 2) + (List.map (fun x => x.1) l).sum * ((∑ k, ∫ (x : X), (fderiv ℝ f x) (v i k) ^ 2) * 28⁻¹ + 7 * ∫ (x : X), f x ^ 2)
  refine ⟨(C.const_mul _).add A,?_⟩
  --> ⊢ ∫ (x : X), a.1 * (‖x i - a.2‖⁻¹ * f x ^ 2) + (List.map (fun n => n.1 * ‖x i - n.2‖⁻¹) l).sum * f x ^ 2 ≤ a.1 * ((∑ k, ∫ (x : X), (fderiv ℝ f x) (v i k) ^ 2) * 28⁻¹ + 7 * ∫ (x : X), f x ^ 2) + (List.map (fun x => x.1) l).sum * ((∑ k, ∫ (x : X), (fderiv ℝ f x) (v i k) ^ 2) * 28⁻¹ + 7 * ∫ (x : X), f x ^ 2)
  rw [integral_add (C.const_mul _) A,integral_const_mul]
  --> ⊢ (a.1 * ∫ (a_1 : X), ‖a_1 i - a.2‖⁻¹ * f a_1 ^ 2) + ∫ (a : X), (List.map (fun n => n.1 * ‖a i - n.2‖⁻¹) l).sum * f a ^ 2 ≤ …
  exact add_le_add (mul_le_mul_of_nonneg_left D (p a (by simp))) B
lemma G.t:Integrable (kinetic (fun _=>1) f) ∧ ∫ x,kinetic (fun _=>1) f x=∑ i,(∑ k,∫ x,fderiv ℝ f x (v i k)^2)/2 := by
 have I i:=integrable_finset_sum .univ fun k _=>(h.k (v i k)).div_const (2*1)
 --> I : ∀ (i : Fin 12), Integrable (fun a => ∑ i_1, (fderiv ℝ f a) (v i i_1) ^ 2 / (2 * 1)) volume
 refine ⟨integrable_finset_sum _ fun i _=>I i,(integral_finset_sum _ fun i _=>I i).trans ?_⟩
 --> ⊢ ∑ i, ∫ (a : X), ∑ i_1, (fderiv ℝ f a) (v i i_1) ^ 2 / (2 * 1) = …
 congr 1;ext i
 --> i : Fin 12
 --> ⊢ ∫ (a : X), ∑ i_1, (fderiv ℝ f a) (v i i_1) ^ 2 / (2 * 1) = (∑ k, ∫ (x : X), (fderiv ℝ f x) (v i k) ^ 2) / 2
 rw [integral_finset_sum _ fun k _=>(h.k _).div_const _]
 --> ⊢ ∑ i_1, ∫ (a : X), (fderiv ℝ f a) (v i i_1) ^ 2 / (2 * 1) = (∑ k, ∫ (x : X), (fderiv ℝ f x) (v i k) ^ 2) / 2
 simp [integral_div,Finset.sum_div]
end
lemma low (f) (H:(molecule 12 6 nuclei).IsState f): -1154.8≤(molecule 12 6 nuclei).energy f := by
 have h:G f:=⟨H.1,H.2.1⟩
 by_cases I:Integrable (fun x=>kinetic (molecule 12 6 nuclei).mass f x+(molecule 12 6 nuclei).potential x*f x^2)
 swap
 --> I : ¬Integrable (fun x => kinetic (molecule 12 6 nuclei).mass f x + (molecule 12 6 nuclei).potential x * f x ^ 2) volume
 · rw [Particles.energy,integral_undef I];/-> ⊢ -1154.8 ≤ 0 -/ norm_num
 --> I : Integrable (fun x => kinetic (molecule 12 6 nuclei).mass f x + (molecule 12 6 nuclei).potential x * f x ^ 2) volume
 have L i:=h.l i nuclei (by simp [nuclei])
 --> L : ∀ (i : Fin 12), Integrable (fun x => (List.map (fun n => n.1 / ‖x i - n.2‖) nuclei).sum * f x ^ 2) volume ∧ ∫ (x : X), (List.map (fun n => n.1 / ‖x i - n.2‖) nuclei).sum * f x ^ 2 ≤ (List.map (fun x => x.1) nuclei).sum * ((∑ k, ∫ (x : X), (fderiv ℝ f x) (v i k) ^ 2) / 28 + 7 * ∫ (x : X), f x ^ 2)
 have J:=integrable_finset_sum .univ fun i _=>(L i).1
 --> J : Integrable (fun a => ∑ i, (List.map (fun n => n.1 / ‖a i - n.2‖) nuclei).sum * f a ^ 2) volume
 have Q:=h.q.const_mul 21.2
 --> Q : Integrable (fun x => 21.2 * f x ^ 2) volume
 have K:=h.t.1.fun_add Q
 --> K : Integrable (fun i => kinetic (fun x => 1) f i + 21.2 * f i ^ 2) volume
 have A:=integral_mono (K.sub J) I (fun x=>by
  --> x : Fin 12 → Space
  --> ⊢ ((fun i => kinetic (fun x => 1) f i + 21.2 * f i ^ 2) - fun a => ∑ i, (List.map (fun n => n.1 / ‖a i - n.2‖) nuclei).sum * f a ^ 2) x ≤ kinetic (molecule 12 6 nuclei).mass f x + (molecule 12 6 nuclei).potential x * f x ^ 2
  simp only [Pi.sub_apply,molecule,coulomb,Finset.sum_sub_distrib,←Finset.sum_mul]
  --> ⊢ kinetic (fun x => 1) f x + 21.2 * f x ^ 2 - (∑ i, (List.map (fun n => n.1 / ‖x i - n.2‖) nuclei).sum) * f x ^ 2 ≤ kinetic (fun x => 1) f x + (∑ x_1, ∑ j < x_1, 1 / ‖x x_1 - x j‖ - ∑ i, (List.map (fun n => n.1 / ‖x i - n.2‖) nuclei).sum + nuclearRepulsion nuclei) * f x ^ 2
  have:0≤∑ i,∑ j∈Finset.Iio i,1/‖x i-x j‖ := by positivity
  nlinarith [nr.1,sq_nonneg (f x)])
 --> A : ∫ (x : Fin 12 → Space), ((fun i => kinetic (fun x => 1) f i + 21.2 * f i ^ 2) - fun a => ∑ i, (List.map (fun n => n.1 / ‖a i - n.2‖) nuclei).sum * f a ^ 2) x ≤ ∫ (x : Fin 12 → Space), kinetic (molecule 12 6 nuclei).mass f x + (molecule 12 6 nuclei).potential x * f x ^ 2
 rw [integral_sub' K J,integral_add h.t.1 Q,integral_const_mul,h.t.2,integral_finset_sum _ fun i _=>(L i).1,H.2.2.2,←Finset.sum_div] at A
 --> A : (∑ i, ∑ k, ∫ (x : X), (fderiv ℝ f x) (v i k) ^ 2) / 2 + 21.2 * 1 - ∑ i, ∫ (a : X), … ≤ …
 have B:=Finset.sum_le_sum (s:=.univ) fun i _=>(L i).2
 --> B : ∑ i, ∫ (x : X), (List.map (fun n => n.1 / ‖x i - n.2‖) nuclei).sum * f x ^ 2 ≤ ∑ i, (List.map (fun x => x.1) nuclei).sum * ((∑ k, ∫ (x : X), (fderiv ℝ f x) (v i k) ^ 2) / 28 + 7 * ∫ (x : X), f x ^ 2)
 rw [show (nuclei.map (·.1)).sum=14 by norm_num [nuclei],H.2.2.2,←Finset.mul_sum,Finset.sum_add_distrib,←Finset.sum_div,show ∑ _:Fin 12,(7*1:ℝ)=84 by norm_num] at B
 --> B : … ≤ 14 * ((∑ i, ∑ k, …) / 28 + 84)
 unfold Particles.energy;/-> ⊢ -1154.8 ≤ ∫ (x : Fin 12 → Space), kinetic (molecule 12 6 nuclei).mass f x + (molecule 12 6 nuclei).potential x * f x ^ 2 -/ linarith
def W (L:ℝ) (f:X→ℝ):=G f ∧ Pauli 6 f ∧ ∀ x,f x≠0→∀ i j,i≠j→L≤‖x i-x j‖
lemma ex [Fintype (Equiv.Perm (Fin 12))]:∃ f,W 1 f ∧ 0<∫ x,f x^2 := by
 obtain ⟨u,hu⟩:=exists_norm_eq Space (show (0:ℝ)≤3 by norm_num)
 --> u : Space;  hu : ‖u‖ = 3
 let p:X:=fun i=>(i.val:ℝ) • u
 have P i j (n:i≠j):3≤dist (p i) (p j) := by
  have:1≤|(i.val:ℝ)-j.val| := Nat.pairwise_one_le_dist (Fin.val_ne_of_ne n)
  simpa [p,dist_eq_norm,←sub_smul,norm_smul,hu] using this
 let b:ContDiffBump p:=⟨1/2,1,by norm_num,by norm_num⟩
 have B x (n:b x≠0) i:dist (x i) (p i)≤1 := (dist_le_pi_dist x p i).trans (not_le.1 fun h=>n (b.zero_of_le_dist h)).le
 let f (x:X):ℝ:=∑ s:Equiv.Perm (Fin 12),((s.sign:ℤ):ℝ)*b (fun i=>x (s i))
 have F x (n:f x≠0):∃ s:Equiv.Perm (Fin 12),∀ i,dist (x i) (p (s i))≤1 := by
  obtain ⟨s,_,h⟩:=Finset.exists_ne_zero_of_sum_ne_zero n
  --> s : Equiv.Perm (Fin 12);  left✝ : s ∈ Finset.univ
  --> h : (↑↑(Equiv.Perm.sign s) * ↑b fun i => x (s i)) ≠ 0
  exact ⟨s.symm,fun i=>by simpa using B _ (right_ne_zero_of_mul h) (s.symm i)⟩
 have g:G f:=⟨ContDiff.sum fun s _=>contDiff_const.mul (b.contDiff.comp (by fun_prop)),.of_support_subset_isCompact (isCompact_closedBall 0 (‖p‖+1)) fun x n=>by
  --> x : X;  n : x ∈ Function.support f  ⊢ x ∈ Metric.closedBall 0 (‖p‖ + 1)
  obtain ⟨s,h⟩:=F x n
  --> s : Equiv.Perm (Fin 12);  h : ∀ (i : Fin 12), dist (x i) (p (s i)) ≤ 1
  rw [mem_closedBall_zero_iff,pi_norm_le_iff_of_nonneg (by positivity)]
  --> ⊢ ∀ (i : Fin 12), ‖x i‖ ≤ ‖p‖ + 1
  intro i;/-> i : Fin 12 -/ linarith [norm_le_norm_add_const_of_dist_le (h i),norm_le_pi_norm p (s i)]⟩
 refine ⟨f,⟨g,fun i j n _ x=>?_,fun x n i j d=>?_⟩,?_⟩
 --> i j : Fin 12;  n : i ≠ j;  x✝ : ↑i < 6 ↔ ↑j < 6;  x : Fin 12 → Space
 --> ⊢ f (x ∘ ⇑(Equiv.swap i j)) = -f x
 · simp only [f,←Finset.sum_neg_distrib]
   --> ⊢ (∑ s, ↑↑(Equiv.Perm.sign s) * ↑b fun i_1 => (x ∘ ⇑(Equiv.swap i j)) (s i_1)) = ∑ x_1, -(↑↑(Equiv.Perm.sign x_1) * ↑b fun i => x (x_1 i))
   refine Fintype.sum_equiv (Equiv.mulLeft (Equiv.swap i j)) _ _ fun s=>?_
   --> s : Equiv.Perm (Fin 12)
   --> ⊢ (↑↑(Equiv.Perm.sign s) * …) = -(↑↑(Equiv.Perm.sign ((Equiv.mulLeft (Equiv.swap i j)) s)) * ↑b fun i_1 => x (((Equiv.mulLeft (Equiv.swap i j)) s) i_1))
   simp [n]
 --> x : X;  n : f x ≠ 0;  i j : Fin 12;  d : i ≠ j  ⊢ 1 ≤ ‖x i - x j‖
 · obtain ⟨s,h⟩:=F x n
   --> s : Equiv.Perm (Fin 12);  h : ∀ (i : Fin 12), dist (x i) (p (s i)) ≤ 1
   rw [←dist_eq_norm]
   --> ⊢ 1 ≤ dist (x i) (x j)
   linarith [h i,h j,P _ _ (s.injective.ne d),dist_triangle4 (p (s i)) (x i) (x j) (p (s j)),dist_comm (x i) (p (s i))]
 --> ⊢ 0 < ∫ (x : X), f x ^ 2
 have:f p=1 := by
  refine (Fintype.sum_eq_single 1 fun s n=>?_).trans ?_
  --> s : Equiv.Perm (Fin 12);  n : s ≠ 1  ⊢ (↑↑(Equiv.Perm.sign s) * ↑b fun i => p (s i)) = 0
  · by_contra h
    --> h : ¬(↑↑(Equiv.Perm.sign s) * ↑b fun i => p (s i)) = 0  ⊢ False
    refine n (Equiv.ext fun i=>?_)
    --> i : Fin 12  ⊢ s i = 1 i
    by_contra d
    --> d : ¬s i = 1 i  ⊢ False
    linarith [B _ (right_ne_zero_of_mul h) i,P (s i) i d]
  --> ⊢ (↑↑(Equiv.Perm.sign 1) * ↑b fun i => p (1 i)) = 1
  · simpa using b.one_of_mem_closedBall (Metric.mem_closedBall_self b.rIn_pos.le)
 exact integral_pos_of_integrable_nonneg_nonzero (x:=p) (g.d.continuous.pow 2) g.q (fun x=>sq_nonneg _) (by simp [this])
lemma up:∃ f,(molecule 12 6 nuclei).IsState f ∧ (molecule 12 6 nuclei).energy f≤21.39 := by
 obtain ⟨f,⟨h,P,S⟩,N⟩:=ex
 --> f : X → ℝ;  N : 0 < ∫ (x : X), f x ^ 2;  h : G f;  P : Pauli 6 f
 --> S : ∀ (x : X), f x ≠ 0 → ∀ (i j : Fin 12), i ≠ j → 1 ≤ ‖x i - x j‖
 obtain ⟨d,dp,D⟩:=exists_pos_mul_lt (show (0:ℝ)<0.01 by norm_num) ((∫ x,kinetic (fun _=>1) f x)/∫ x,f x^2)
 --> d : ℝ;  dp : 0 < d
 --> D : ((∫ (x : Fin 12 → Space), kinetic (fun x => 1) f x) / ∫ (x : X), f x ^ 2) * d < 1e-2
 obtain ⟨t,tp,T⟩:=exists_between (lt_min dp (show (0:ℝ)<0.0001 by norm_num))
 --> t : ℝ;  tp : 0 < t;  T : t < min d 1e-4
 rw [lt_min_iff] at T
 --> T : t < d ∧ t < 1e-4
 let m:=t^Module.finrank ℝ X
 have mp:0< m:=by positivity
 have sc (g:X→ℝ):∫ x,g (t • x)=m⁻¹*∫ x,g x := Measure.integral_comp_smul_of_nonneg volume g t (hR:=tp.le)
 obtain ⟨c,C⟩:∃ c:ℝ,c^2=m/∫ x,f x^2:=⟨_,Real.sq_sqrt (by positivity)⟩
 let g (x:X):=c*f (t • x)
 have H:G g:=⟨contDiff_const.mul (h.d.comp (by fun_prop)),(h.s.comp_smul tp.ne').mul_left⟩
 have n:∫ x,g x^2=1 := by
  simp only [g,mul_pow];rw [integral_const_mul,sc (fun x=>f x^2),C];/-> ⊢ (m / ∫ (x : X), f x ^ 2) * (m⁻¹ * ∫ (x : X), f x ^ 2) = 1 -/ field_simp
 have e x:kinetic (fun _=>1) g x=c^2*t^2*kinetic (fun _=>1) f (t • x) := by
  have:HasFDerivAt g _ x:=((h.d.differentiable (by simp) (t • x)).hasFDerivAt.comp x ((hasFDerivAt_id (𝕜:=ℝ) x).const_smul t)).const_mul c
  --> this : HasFDerivAt g (c • fderiv ℝ f (t • x) ∘SL (t • ContinuousLinearMap.id ℝ (Fin 12 → Space))) x
  simp only [kinetic,Finset.mul_sum,this.fderiv]
  --> ⊢ ∑ x_1, ∑ x_2, (c • fderiv ℝ f (t • x) ∘SL (t • ContinuousLinearMap.id ℝ (Fin 12 → Space))) (Pi.single x_1 (EuclideanSpace.single x_2 1)) ^ 2 / (2 * 1) = ∑ x_1, ∑ i, c ^ 2 * t ^ 2 * ((fderiv ℝ f (t • x)) (Pi.single x_1 (EuclideanSpace.single i 1)) ^ 2 / (2 * 1))
  refine Finset.sum_congr rfl fun i _=>Finset.sum_congr rfl fun k _=>?_
  --> i : Fin 12;  x✝¹ : i ∈ Finset.univ;  k : Fin 3;  x✝ : k ∈ Finset.univ
  --> ⊢ … (Pi.single i (EuclideanSpace.single k 1)) ^ 2 / (2 * 1) = c ^ 2 * t ^ 2 * ((fderiv ℝ f (t • x)) (Pi.single i (EuclideanSpace.single k 1)) ^ 2 / (2 * 1))
  simp;/-> ⊢ (c * (t * …)) ^ 2 / 2 = c ^ 2 * t ^ 2 * ((fderiv ℝ f (t • x)) (Pi.single i (EuclideanSpace.single k 1)) ^ 2 / 2) -/ ring
 --> e : ∀ (x : Fin 12 → Space), kinetic (fun x => 1) g x = c ^ 2 * t ^ 2 * kinetic (fun x => 1) f (t • x)
 have K:∫ x,kinetic (fun _=>1) g x=((∫ x,kinetic (fun _=>1) f x)/∫ x,f x^2)*t^2 := by
  simp only [e];rw [integral_const_mul,sc,C];/-> ⊢ (m / ∫ (x : X), f x ^ 2) * t ^ 2 * (m⁻¹ * ∫ (x : X), kinetic (fun x => 1) f x) = … -/ field_simp
 --> K : ∫ (x : Fin 12 → Space), kinetic (fun x => 1) g x = ((∫ (x : Fin 12 → Space), kinetic (fun x => 1) f x) / ∫ (x : X), f x ^ 2) * t ^ 2
 have K2:=K.trans_le (mul_le_mul_of_nonneg_left (show t^2≤d by nlinarith [T.1,T.2]) (by unfold kinetic;/-> ⊢ 0 ≤ (∫ (x : Fin 12 → Space), ∑ i, ∑ k, (fderiv ℝ f x) (Pi.single i (EuclideanSpace.single k 1)) ^ 2 / (2 * (fun x => 1) i)) / ∫ (x : X), f x ^ 2 -/ positivity))
 --> K2 : ∫ (x : Fin 12 → Space), kinetic (fun x => 1) g x ≤ ((∫ (x : Fin 12 → Space), kinetic (fun x => 1) f x) / ∫ (x : X), f x ^ 2) * d
 refine ⟨g,⟨H.d,H.s,fun i j a b x=>(congrArg (c*·) (P i j a b (t • x))).trans (mul_neg _ _),n⟩,?_⟩
 --> ⊢ (molecule 12 6 nuclei).energy g ≤ 21.39
 by_cases I:Integrable (fun x=>kinetic (molecule 12 6 nuclei).mass g x+(molecule 12 6 nuclei).potential x*g x^2)
 swap
 --> I : ¬Integrable (fun x => kinetic (molecule 12 6 nuclei).mass g x + (molecule 12 6 nuclei).potential x * g x ^ 2) volume
 · rw [Particles.energy,integral_undef I];/-> ⊢ 0 ≤ 21.39 -/ norm_num
 --> I : Integrable (fun x => kinetic (molecule 12 6 nuclei).mass g x + (molecule 12 6 nuclei).potential x * g x ^ 2) volume
 have Q:=H.q.const_mul 21.37
 --> Q : Integrable (fun x => 21.37 * g x ^ 2) volume
 have A:=integral_mono I (H.t.1.fun_add Q) (fun x=>by
  --> x : Fin 12 → Space
  --> ⊢ kinetic (molecule 12 6 nuclei).mass g x + (molecule 12 6 nuclei).potential x * g x ^ 2 ≤ kinetic (fun x => 1) g x + 21.37 * g x ^ 2
  by_cases z:g x=0
  --> z : g x = 0
  · simp [z,molecule]
  --> z : ¬g x = 0
  have U:coulomb nuclei x≤∑ _:Fin 12,∑ _:Fin 12,(0.0001:ℝ) := by
   refine Finset.sum_le_sum fun i _=>(sub_le_self _ (by simp only [nuclei,List.map,List.sum_cons,List.sum_nil];positivity)).trans ?_
   --> i : Fin 12;  x✝ : i ∈ Finset.univ  ⊢ ∑ j < i, 1 / ‖x i - x j‖ ≤ ∑ x, 1e-4
   refine (Finset.sum_le_sum fun j l=>?_).trans (Finset.sum_le_univ_sum_of_nonneg (by norm_num))
   --> j : Fin 12;  l : j ∈ Finset.Iio i  ⊢ 1 / ‖x i - x j‖ ≤ 1e-4
   have:=S _ (right_ne_zero_of_mul z) i j (Finset.mem_Iio.1 l).ne'
   --> this : 1 ≤ ‖(t • x) i - (t • x) j‖
   simp only [Pi.smul_apply,←smul_sub,norm_smul,Real.norm_of_nonneg tp.le] at this
   --> this : 1 ≤ t * ‖x i - x j‖
   exact (div_le_of_le_mul₀ (norm_nonneg _) tp.le this).trans T.2.le
  --> U : coulomb nuclei x ≤ ∑ x, ∑ x, 1e-4
  norm_num at U
  --> U : coulomb nuclei x ≤ 9 / 625
  simp only [molecule];/-> ⊢ kinetic (fun x => 1) g x + (coulomb nuclei x + nuclearRepulsion nuclei) * g x ^ 2 ≤ … -/ nlinarith only [U,nr.2,sq_nonneg (g x)])
 --> A : ∫ (x : Fin 12 → Space), kinetic (molecule 12 6 nuclei).mass g x + (molecule 12 6 nuclei).potential x * g x ^ 2 ≤ ∫ (x : Fin 12 → Space), kinetic (fun x => 1) g x + 21.37 * g x ^ 2
 rw [integral_add H.t.1 Q,integral_const_mul,n] at A
 --> A : … ≤ (∫ (a : Fin 12 → Space), kinetic (fun x => 1) g a) + 21.37 * 1
 unfold Particles.energy;/-> ⊢ ∫ (x : Fin 12 → Space), kinetic (molecule 12 6 nuclei).mass g x + (molecule 12 6 nuclei).potential x * g x ^ 2 ≤ 21.39 -/ linarith
theorem main : Facts → Claim (-1154.8) ∧ ¬Claim (21.4) := by
 intro _
 --> a✝ : Facts
 obtain ⟨f,h,e⟩:=up
 --> f : (Fin 12 → Space) → ℝ;  h : (molecule 12 6 nuclei).IsState f
 --> e : (molecule 12 6 nuclei).energy f ≤ 21.39
 have L:(-1154.8:ℝ)∈lowerBounds ((molecule 12 6 nuclei).energy '' {f|(molecule 12 6 nuclei).IsState f}) := by
  rintro _ ⟨g,h,rfl⟩;/-> g : (Fin 12 → Space) → ℝ;  h : g ∈ {f | (molecule 12 6 nuclei).IsState f}  ⊢ -1154.8 ≤ (molecule 12 6 nuclei).energy g -/ exact low g h
 refine ⟨le_csInf ⟨_,f,h,rfl⟩ L,fun c=>?_⟩
 --> c : Claim 21.4  ⊢ False
 have:quantity≤_:=csInf_le ⟨_,L⟩ ⟨f,h,rfl⟩
 --> this : quantity ≤ (molecule 12 6 nuclei).energy f
 unfold Claim at c;/-> c : 21.4 ≤ quantity -/ linarith
```
